# Energy of the cluster BeLiBH₄: bounds proved in Lean

## Problem

I want rigorous lower and upper bounds on the ground-state energy of the cluster BeLiBH₄, in hartree. It has 16 electrons, whose total spin is free. The Hamiltonian is the nonrelativistic Coulomb one, with fixed point nuclei, and the energy includes their repulsion. The Lean file below gives their positions in bohr.

## Result

The exact value is between -91.5463 and -48.9954. The bounds differ by 46% of the size of the lower one.

## The claim in Lean 4

```lean
import Mathlib

open MeasureTheory

abbrev Space := EuclideanSpace ℝ (Fin 3)

/-- `N` quantum particles: their masses, their potential energy, and a condition on their wave function. -/
structure Particles (N : ℕ) where
  mass : Fin N → ℝ
  potential : (Fin N → Space) → ℝ
  Allowed : ((Fin N → Space) → ℝ) → Prop

def Particles.IsState {N : ℕ} (S : Particles N) (ψ : (Fin N → Space) → ℝ) : Prop :=
  ContDiff ℝ (⊤ : ℕ∞) ψ ∧ HasCompactSupport ψ ∧ S.Allowed ψ ∧ ∫ x, ψ x ^ 2 = 1

noncomputable def kinetic {N : ℕ} (mass : Fin N → ℝ) (ψ : (Fin N → Space) → ℝ)
    (x : Fin N → Space) : ℝ :=
  ∑ i, ∑ k, fderiv ℝ ψ x (Pi.single i (EuclideanSpace.single k 1)) ^ 2 / (2 * mass i)

noncomputable def Particles.energy {N : ℕ} (S : Particles N) (ψ : (Fin N → Space) → ℝ) : ℝ :=
  ∫ x, (kinetic S.mass ψ x + S.potential x * ψ x ^ 2)

noncomputable def Particles.groundEnergy {N : ℕ} (S : Particles N) : ℝ :=
  sInf (S.energy '' {ψ | S.IsState ψ})

/-- The Pauli principle for electrons, of which the first `up` have spin up and the rest spin down. -/
def Pauli {N : ℕ} (up : ℕ) (ψ : (Fin N → Space) → ℝ) : Prop :=
  ∀ i j : Fin N, i ≠ j → (i.val < up ↔ j.val < up) → ∀ x, ψ (x ∘ Equiv.swap i j) = -ψ x

/-- The Coulomb energy of electrons at `x`, among nuclei given as (charge, position). -/
noncomputable def coulomb {N : ℕ} (nuclei : List (ℝ × Space)) (x : Fin N → Space) : ℝ :=
  ∑ i, ((∑ j ∈ Finset.Iio i, 1 / ‖x i - x j‖) - (nuclei.map fun n => n.1 / ‖x i - n.2‖).sum)

/-- The Coulomb repulsion of the nuclei, with each pair counted once. -/
noncomputable def nuclearRepulsion : List (ℝ × Space) → ℝ
  | [] => 0
  | n :: rest => (rest.map fun m => n.1 * m.1 / ‖n.2 - m.2‖).sum + nuclearRepulsion rest

/-- `N` electrons, `up` of them with spin up, among fixed nuclei. -/
noncomputable def molecule (N up : ℕ) (nuclei : List (ℝ × Space)) : Particles N where
  mass _ := 1
  potential x := coulomb nuclei x + nuclearRepulsion nuclei
  Allowed := Pauli up

/-- The same particles, with a further condition on their wave function. -/
def Particles.restrict {N : ℕ} (S : Particles N) (P : ((Fin N → Space) → ℝ) → Prop) : Particles N :=
  { S with Allowed := fun ψ => S.Allowed ψ ∧ P ψ }

/-- The same particles, with `V` added to their potential energy. -/
def Particles.perturb {N : ℕ} (S : Particles N) (V : (Fin N → Space) → ℝ) : Particles N :=
  { S with potential := fun x => S.potential x + V x }

/-- The energy levels, by the min-max principle. They are counted from 0, with multiplicity. -/
noncomputable def Particles.level {N : ℕ} (S : Particles N) (k : ℕ) : ℝ :=
  sInf {E | ∃ ψ : Fin (k + 1) → (Fin N → Space) → ℝ, ∀ c : Fin (k + 1) → ℝ, ∑ a, c a ^ 2 = 1 →
    S.IsState (∑ a, c a • ψ a) ∧ S.energy (∑ a, c a • ψ a) ≤ E}

noncomputable def mean {N : ℕ} (f ψ : (Fin N → Space) → ℝ) : ℝ :=
  ∫ x, f x * ψ x ^ 2

/-- The value of `A` in the ground state, or its least value if there are several: the lower limit of
`A ψ` as the energy of `ψ` tends to the lowest. -/
noncomputable def Particles.groundValue {N : ℕ} (S : Particles N) (A : ((Fin N → Space) → ℝ) → ℝ) : ℝ :=
  sSup {a | ∃ ε > 0, ∀ ψ, S.IsState ψ → S.energy ψ ≤ S.groundEnergy + ε → a ≤ A ψ}

noncomputable def nuclei : List (ℝ × Space) :=
  [(5, !₂[0.694, -1.176, 0]), (4, !₂[-1.963, 0.559, 0]), (3, !₂[2.537, 2.533, 0]),
   (1, !₂[2.568, -2.446, 0]), (1, !₂[-4.25, 1.64, 0]), (1, !₂[-0.775, -1.574, 1.818]),
   (1, !₂[-0.775, -1.574, -1.818])]

noncomputable def quantity : ℝ :=
  (molecule 16 8 nuclei).groundEnergy

def Claim (bound : ℝ) : Prop :=
  bound ≤ quantity
```

## Numerical facts

These assertions were checked in ball arithmetic. The proof assumes them, as the proposition `Facts` about exact real numbers, with their definitions in the namespace `Numerics`. A body of `...` stands for an array in the certificate.

```python
# Left out here: 62 repetitive lines, which define qm_gauss_derivative, qm_gauss_coefficient, qm_boys_down, qm_hermite_coulomb, qm_expansion, qm_product, qm_overlap, qm_slopes, qm_triple.

def nZ(a: Nat) -> Real:
    return real(5) if a == 0 else real(4) if a == 1 else real(3) if a == 2 else real(1) if a == 3 else real(1) if a == 4 else real(1) if a == 5 else real(1)
def nX(a: Nat, k: Nat) -> Real:
    return (real(0.694) if k == 0 else real(-1.176) if k == 1 else real(0)) if a == 0 else (real(-1.963) if k == 0 else real(0.559) if k == 1 else real(0)) if a == 1 else (real(2.537) if k == 0 else real(2.533) if k == 1 else real(0)) if a == 2 else (real(2.568) if k == 0 else real(-2.446) if k == 1 else real(0)) if a == 3 else (real(-4.25) if k == 0 else real(1.64) if k == 1 else real(0)) if a == 4 else (real(-0.775) if k == 0 else real(-1.574) if k == 1 else real(1.818)) if a == 5 else (real(-0.775) if k == 0 else real(-1.574) if k == 1 else real(-1.818))
@table(7,7)
def dd(a: Nat, b: Nat) -> Real:
    return sqrt(sum((nX(a,k)-nX(b,k))**2 for k in range(3))) if a != b else 0
enuc = sum(nZ(a)*nZ(b)/sqrt(sum((nX(a,k)-nX(b,k))**2 for k in range(3))) for a in range(7) for b in range(a))

def nn() -> Nat: ...
def ee() -> Real: ...
def tt(i: Nat) -> Real: ...
def rr(i: Nat) -> Real: ...
def vv(i: Nat) -> Real: ...
def ws(i: Nat) -> Real: ...
def cc(a: Nat, i: Nat) -> Real: ...
def qq(a: Nat, i: Nat) -> Real: ...
def wi(a: Nat, i: Nat) -> Nat: ...
def mm(a: Nat, b: Nat, i: Nat) -> Real: ...
def hh(a: Nat, b: Nat, i: Nat) -> Real: ...
def sof(m: Real, r: Real) -> Real:
    return 2*m/sqrt(pi)*boys(0,m**2*r**2)
def gg(a: Nat, r: Real) -> Real:
    return sum(cc(a,k)*max(rr(k)-r,0)**2 for k in range(18))
def gt1(a: Nat, k: Nat, r: Real) -> Real:
    return -2*cc(a,k)*max(rr(k)-r,0)
def dlo(a: Nat, i: Nat) -> Real:
    return sum(min(gt1(a,k,tt(i)),gt1(a,k,tt(i+1))) for k in range(18))
def dhi(a: Nat, i: Nat) -> Real:
    return sum(max(gt1(a,k,tt(i)),gt1(a,k,tt(i+1))) for k in range(18))
def er(a: Nat, i: Nat) -> Real:
    return max(-dlo(a,i),dhi(a,i))*(tt(i+1)-tt(i))
@table(7,nn()+1)
def GG(a: Nat, i: Nat) -> Real:
    return abs(gg(a,tt(i)))+er(a,i) if i<nn() else 0
def QQ(a: Nat, i: Nat) -> Real:
    return gg(a,tt(i))-er(a,i)-nZ(a)
@table(7,nn()+1)
def LL(a: Nat, i: Nat) -> Real:
    return dlo(a,i)/2+(QQ(a,i)/tt(i+1) if 0<=QQ(a,i) else QQ(a,i)/tt(i))-GG(a,i)**2/2 if i<nn() else -(nZ(a)/tt(i))
@table(240,7,nn()+1)
def VV(w: Nat, a: Nat, i: Nat) -> Real:
    return LL(a,i)+(sum(qq(a,k)*sof(1/sqrt(ws(w)+vv(k)),tt(i+1)) for k in range(8)) if i<nn() else 0)
JJ = sum(qq(a,k)*sof(1/sqrt(vv(k)+vv(l)),dd(a,b))*qq(b,l) for a in range(7) for k in range(8) for b in range(7) for l in range(8))
assert tt(0)<=0 and 0<tt(nn()) and all(rr(k)<=tt(nn()) for k in range(18))
assert all(0<=nZ(a) and all(0<tt(i) or 0<=QQ(a,i) for i in range(nn())) for a in range(7))
assert all(0<vv(k) and all(0<=qq(a,k) for a in range(7)) for k in range(8))
assert all(0<ws(wi(a,i)) and ee()<=sum(mm(a,b,i) for b in range(7))-1/sqrt(2*pi*ws(wi(a,i)))-sum(0 if b==c else hh(a,b,i)*hh(a,c,i) for b in range(7) for c in range(7))/2 for a in range(7) for i in range(nn()+1))
assert all(j<i or (a==b and i<j) or (i<nn() and (tt(i+1)+dd(a,b)+0.0000000001<tt(j) or (j<nn() and tt(i+1)+tt(j+1)<dd(a,b)))) or (mm(a,b,i)<=VV(wi(a,i),b,j) and GG(b,j)<=hh(a,b,i)) for a in range(7) for b in range(7) for i in range(nn()+1) for j in range(nn()+1))
assert -91.5463 <= 16*ee()-JJ/2+enuc

def ba(p: Nat) -> Real: ...
def bx(p: Nat, k: Nat) -> Real: ...
def cf(i: Nat, p: Nat) -> Real: ...
def ov(p: Nat, q: Nat, k: Nat) -> Real:
    return qm_overlap(ba(p),bx(p,k),0,ba(q),bx(q,k),0)
def sl(p: Nat, q: Nat, k: Nat) -> Real:
    return qm_slopes(ba(p),bx(p,k),0,ba(q),bx(q,k),0)
@table(65,65,3)
def pr(p: Nat, q: Nat, k: Nat) -> Real:
    return qm_product(ba(p),bx(p,k),0,ba(q),bx(q,k),0,0)
@table(65,65,3)
def pc(p: Nat, q: Nat, k: Nat) -> Real:
    return (ba(p)*bx(p,k)+ba(q)*bx(q,k))/(ba(p)+ba(q))
def SS(p: Nat, q: Nat) -> Real:
    return ov(p,q,0)*ov(p,q,1)*ov(p,q,2)
@table(8,8)
def WW(i: Nat, j: Nat) -> Real:
    return sum(cf(j,p)*sum(SS(p,q)*cf(i,q) for q in range(65)) for p in range(65))-sum(WW(k,j)*WW(k,i)/WW(k,k) for k in range(i))
@table(8,65)
def UU(i: Nat, p: Nat) -> Real:
    return (cf(i,p)-sum(WW(k,i)/sqrt(WW(k,k))*UU(k,p) for k in range(i)))/sqrt(WW(i,i))
@table(65,65)
def DD(p: Nat, q: Nat) -> Real:
    return sum(UU(i,p)*UU(i,q) for i in range(8))
def att(p: Nat, q: Nat, a: Nat) -> Real:
    return 2*pi/(ba(p)+ba(q))*(pr(p,q,0)*(pr(p,q,1)*(pr(p,q,2)*boys(0,(ba(p)+ba(q))*sum((pc(p,q,k)-nX(a,k))**2 for k in range(3))))))
def h1e(p: Nat, q: Nat) -> Real:
    return (sl(p,q,0)*ov(p,q,1)*ov(p,q,2)+ov(p,q,0)*sl(p,q,1)*ov(p,q,2)+ov(p,q,0)*ov(p,q,1)*sl(p,q,2))/2-sum(nZ(a)*att(p,q,a) for a in range(7))
def h2e(p: Nat, q: Nat, r: Nat, s: Nat) -> Real:
    a=ba(p)+ba(q)
    b=ba(r)+ba(s)
    return 2*pi**2*sqrt(pi/(a+b))/(a*b)*(pr(p,q,0)*(pr(p,q,1)*(pr(p,q,2)*(pr(r,s,0)*(pr(r,s,1)*(pr(r,s,2)*boys(0,a*b/(a+b)*sum((pc(p,q,k)-pc(r,s,k))**2 for k in range(3)))))))))
assert all(0<ba(p) for p in range(65))
assert all(0<WW(i,i) for i in range(8))
assert enuc+sum((DD(p,q)+DD(p,q))*h1e(p,q) for p in range(65) for q in range(65))+sum(((DD(p,q)+DD(p,q))*(DD(r,s)+DD(r,s))-DD(p,s)*DD(q,r)-DD(p,s)*DD(q,r))*h2e(p,q,r,s) for p in range(65) for q in range(65) for r in range(65) for s in range(65))/2 < -48.9954
```

The certificate's arrays, by value or by size: ba: 65; bx: 65 × 3; cf: 8 × 65; nn = 4500; tt: 4501; rr = [0.06, 0.13, 0.22, 0.33, 0.45, 0.6, 0.75, 0.9, 1.05, 1.2, 1.35, 1.5, 1.7, 1.9, 2.15, 2.4, 2.8, 3.3]; cc: 7 × 18; qq: 7 × 8; vv = [0.02, 0.05, 0.11, 0.24, 0.5, 1.1, 2.5, 7.0]; ws: 240; mm: 7 × 7 × 4501; hh: 7 × 7 × 4501; wi: 7 × 4501; ee = -1.587205364349446.

## Proof

Comments that start with `-->` or `/->` are Lean's own output: what is new in the first goal and its hypotheses before the next tactic, apart from very long entries. In them, … is a subterm that hasn't changed since that goal or hypothesis was last shown.

```lean
-- Left out here: 932 repetitive declarations (Config, unit, unitOf, …, orbitals_of_gramSchmidt).
section
open QM Numerics Finset
noncomputable def PP (a:ℕ):Space := !₂[nX a 0,nX a 1,nX a 2]
lemma nuc : nuclei=nucleiOf 7 nZ nX := rfl
lemma enu : nuclearRepulsion nuclei=enuc := by rw [nuc,nuclearRepulsion_nucleiOf];/-> ⊢ ∑ a ∈ range 7, ∑ b ∈ range a, nZ a * nZ b / √(∑ k ∈ range 3, (nX a k - nX b k) ^ 2) = enuc -/ rfl
lemma dde (a b): dd a b=‖PP a-PP b‖ := by
  by_cases h:a=b <;> simp [dd,h,PP,EuclideanSpace.norm_eq,Fin.sum_univ_three,sum_range_succ]
end

-- Module Lo
def Lo.Facts : Prop :=
  (((Numerics.«tt» (0 : ℕ)) ≤ (0 : ℝ)) ∧ (((0 : ℝ) < (Numerics.«tt» (Numerics.«nn»))) ∧ (∀ «k» : ℕ, «k» < (18 : ℕ) → ((Numerics.«rr» «k») ≤ (Numerics.«tt» (Numerics.«nn»)))))) ∧
  (∀ «a» : ℕ, «a» < (7 : ℕ) → (((0 : ℝ) ≤ (Numerics.«nZ» «a»)) ∧ (∀ «i» : ℕ, «i» < (Numerics.«nn») … (the rest restates the numerics in Lean)
section
open QM Numerics Finset
noncomputable def gd (a:ℕ)(r:ℝ) := ∑ k∈range 18,gt1 a k r
lemma sqd (x:ℝ): HasDerivAt (fun x:ℝ=>max x 0^2) (2*max x 0) x := …  -- left out, as it's much like another proof
lemma gder (a r): HasDerivAt (gg a) (gd a r) r := by
  unfold gg gd
  --> ⊢ HasDerivAt (fun r => ∑ k ∈ range 18, cc a k * max (rr k - r) 0 ^ 2) (∑ k ∈ range 18, gt1 a k r) r
  refine HasDerivAt.fun_sum fun k _=>?_
  --> k : ℕ;  x✝ : k ∈ range 18  ⊢ HasDerivAt (fun r => cc a k * max (rr k - r) 0 ^ 2) (gt1 a k r) r
  exact (((sqd _).comp r ((hasDerivAt_id' r).const_sub (rr k))).const_mul (cc a k)).congr_deriv (by unfold gt1;/-> ⊢ cc a k * (2 * max (rr k - r) 0 * -1) = -2 * cc a k * max (rr k - r) 0 -/ ring)
def Bin (i:ℕ)(r:ℝ) := i<nn+1 ∧ tt i≤ r ∧ (i<nn→ r≤ tt (i+1))
lemma binex (r) (h:tt 0≤ r)(n:ℕ): ∃i,i<n+1 ∧ tt i≤ r ∧ (i<n→ r≤ tt (i+1)) := by
  induction n with
  --> ⊢ ∃ i < 0 + 1, tt i ≤ r ∧ (i < 0 → r ≤ tt (i + 1))
  | zero => exact ⟨0,by simp [h]⟩
  | succ n ih =>
    --> ih : ∃ i < n + 1, tt i ≤ r ∧ (i < n → r ≤ tt (i + 1))
    --> ⊢ ∃ i < n + 1 + 1, tt i ≤ r ∧ (i < n + 1 → r ≤ tt (i + 1))
    obtain ⟨i,a,b,c⟩:=ih
    --> i : ℕ;  a : i < n + 1;  b : tt i ≤ r;  c : i < n → r ≤ tt (i + 1)
    by_cases k:tt (n+1)≤ r
    --> k : tt (n + 1) ≤ r
    · exact ⟨n+1,by simp [k]⟩
    --> k : ¬tt (n + 1) ≤ r
    · exact ⟨i,by grind⟩
lemma gtb (a k){l r u:ℝ}(h:l≤ r)(j:r≤ u): min (gt1 a k l) (gt1 a k u)≤ gt1 a k r ∧ gt1 a k r≤ max (gt1 a k l) (gt1 a k u) := by
  have A:max (rr k-r) 0≤ max (rr k-l) 0:=by gcongr
  have B:max (rr k-u) 0≤ max (rr k-r) 0:=by gcongr
  unfold gt1
  --> ⊢ min (-2 * cc a k * max (rr k - l) 0) (-2 * cc a k * max (rr k - u) 0) ≤ -2 * cc a k * max (rr k - r) 0 ∧ -2 * cc a k * max (rr k - r) 0 ≤ max (-2 * cc a k * max (rr k - l) 0) (-2 * cc a k * max (rr k - u) 0)
  rcases le_total 0 (cc a k) with c|c
  --> c : 0 ≤ cc a k
  · exact ⟨min_le_of_left_le (by nlinarith),le_max_of_le_right (by nlinarith)⟩
  --> c : cc a k ≤ 0
  · exact ⟨min_le_of_right_le (by nlinarith),le_max_of_le_left (by nlinarith)⟩
lemma encl (H:Lo.Facts){a i r}(ha:a<7)(hr:0<r)(b:Bin i r): |gg a r|≤ GG a i ∧ LL a i≤ gd a r/2+(gg a r-nZ a)/r-gg a r^2/2 := by
  obtain ⟨⟨-,t,R⟩,z,-⟩:=H
  --> t : 0 < tt nn;  R : ∀ k < 18, rr k ≤ tt nn;  z : ∀ a < 7, 0 ≤ nZ a ∧ ∀ i < nn, 0 < tt i ∨ 0 ≤ QQ a i
  obtain ⟨z,q⟩:=z a ha
  --> z : 0 ≤ nZ a;  q : ∀ i < nn, 0 < tt i ∨ 0 ≤ QQ a i
  obtain ⟨b,l,u⟩:=b
  --> b : i < nn + 1;  l : tt i ≤ r;  u : i < nn → r ≤ tt (i + 1)
  by_cases h:i<nn
  --> h : i < nn
  · have u:=u h
    --> u : r ≤ tt (i + 1)
    have D (s)(l:tt i≤ s)(u:s≤ tt (i+1)):dlo a i≤ gd a s ∧ gd a s≤ dhi a i := ⟨sum_le_sum fun k _=>(gtb a k l u).1,sum_le_sum fun k _=>(gtb a k l u).2⟩
    have A (s)(l:tt i≤ s)(u:s≤ tt (i+1)):|gd a s|≤ max (-dlo a i) (dhi a i) := by
      have:=D s l u
      --> this : dlo a i ≤ gd a s ∧ gd a s ≤ dhi a i
      exact abs_le'.2 ⟨le_max_of_le_right this.2,le_max_of_le_left (neg_le_neg this.1)⟩
    have E:|gg a r-gg a (tt i)|≤ er a i := (norm_image_sub_le_of_norm_deriv_le_segment' (fun s _=>(gder a s).hasDerivWithinAt) (fun s h=>A s h.1 h.2.le) r ⟨l,u⟩).trans (mul_le_mul_of_nonneg_left (by linarith) ((abs_nonneg _).trans (A r l u)))
    have G:|gg a r|≤ GG a i := by
      rw [GG,if_pos h];/-> ⊢ |gg a r| ≤ |gg a (tt i)| + er a i -/ linarith [abs_sub_abs_le_abs_sub (gg a r) (gg a (tt i))]
    refine ⟨G,?_⟩
    --> ⊢ LL a i ≤ gd a r / 2 + (gg a r - nZ a) / r - gg a r ^ 2 / 2
    have G2:=sq_le_sq' (abs_le.1 G).1 (abs_le.1 G).2
    --> G2 : gg a r ^ 2 ≤ GG a i ^ 2
    have Q:QQ a i/r≤(gg a r-nZ a)/r := by gcongr;unfold QQ;/-> ⊢ gg a (tt i) - er a i - nZ a ≤ gg a r - nZ a -/ linarith [(abs_le.1 E).1]
    have D:=(D r l u).1
    --> D : dlo a i ≤ gd a r
    rw [LL,if_pos h];split_ifs with k
    --> k : 0 ≤ QQ a i
    --> ⊢ dlo a i / 2 + QQ a i / tt (i + 1) - GG a i ^ 2 / 2 ≤ gd a r / 2 + (gg a r - nZ a) / r - gg a r ^ 2 / 2
    · linarith [div_le_div_of_nonneg_left k hr u]
    --> k : ¬0 ≤ QQ a i
    --> ⊢ dlo a i / 2 + QQ a i / tt i - GG a i ^ 2 / 2 ≤ gd a r / 2 + (gg a r - nZ a) / r - gg a r ^ 2 / 2
    · have:=div_le_div_of_nonneg_left (a:= -QQ a i) (by linarith) ((q i h).resolve_right k) l
      --> this : -QQ a i / r ≤ -QQ a i / tt i
      simp only [neg_div] at this;/-> this : -(QQ a i / r) ≤ -(QQ a i / tt i) -/ linarith
  --> h : ¬i < nn
  · obtain rfl:i=nn:=by omega
    --> ⊢ |gg a r| ≤ GG a nn ∧ LL a nn ≤ gd a r / 2 + (gg a r - nZ a) / r - gg a r ^ 2 / 2
    have m (k)(h:k∈range 18):max (rr k-r) 0=0:=max_eq_right (by linarith [R k (mem_range.1 h)])
    have A:gg a r=0:=sum_eq_zero fun k h=>by simp [m k h]
    have B:gd a r=0:=sum_eq_zero fun k h=>by simp [gt1,m k h]
    simpa [A,B,GG,LL,neg_div] using div_le_div_of_nonneg_left z t l
lemma sofe (m r):sof m r=softCoulomb m r := (softCoulomb_eq_boys m r).symm
lemma santi {m r s:ℝ}(h:0≤ m)(a:0≤ r)(b:r≤ s):softCoulomb m s≤ softCoulomb m r := by
  refine mul_le_mul_of_nonneg_left (intervalIntegral.integral_mono_on h (Continuous.intervalIntegrable (by fun_prop) _ _) (Continuous.intervalIntegrable (by fun_prop) _ _) fun t _=>?_) (by positivity)
  simp only [neg_mul];gcongr
noncomputable def FF (a:ℕ)(y:Space):Space := (gg a ‖y-PP a‖/‖y-PP a‖) • (y-PP a)
noncomputable def BB (y:Space):ℝ := ∑ a∈range 7,(gd a ‖y-PP a‖/2+gg a ‖y-PP a‖/‖y-PP a‖)-(∑ a∈range 7,|gg a ‖y-PP a‖|)^2/2
lemma pointB (H:Lo.Facts)(y:Space)(hy:∀a,0<‖y-PP a‖):∃w>0,ee≤ BB y-∑ a∈range 7,nZ a/‖y-PP a‖+(∑ a∈range 7,∑ k∈range 8,qq a k*softCoulomb (1/√(w+vv k)) ‖y-PP a‖-1/√(2*Real.pi*w)) := by
  have ⟨t,_,q,W,C,_⟩:=H
  --> t : tt 0 ≤ 0 ∧ 0 < tt nn ∧ ∀ k < 18, rr k ≤ tt nn
  --> left✝ : ∀ a < 7, 0 ≤ nZ a ∧ ∀ i < nn, 0 < tt i ∨ 0 ≤ QQ a i
  --> q : ∀ k < 8, 0 < vv k ∧ ∀ a < 7, 0 ≤ qq a k
  --> W : ∀ a < 7, ∀ i < nn + 1, 0 < ws (wi a i) ∧ ee ≤ ∑ b ∈ range 7, mm a b i - 1 / √(2 * Real.pi * ws (wi a i)) - (∑ b ∈ range 7, ∑ c ∈ range 7, if b = c then 0 else hh a b i * hh a c i) / 2
  --> C : ∀ a < 7, ∀ b < 7, ∀ i < nn + 1, ∀ j < nn + 1, j < i ∨ a = b ∧ i < j ∨ i < nn ∧ (tt (i + 1) + dd a b + 1e-10 < tt j ∨ j < nn ∧ tt (i + 1) + tt (j + 1) < dd a b) ∨ mm a b i ≤ VV (wi a i) b j ∧ GG b j ≤ hh a b i
  --> right✝ : -91.5463 ≤ 16 * ee - JJ / 2 + enuc ∧ True
  choose I b using fun a=>binex _ (t.1.trans (hy a).le) nn
  --> I : ℕ → ℕ
  --> b : ∀ (a : ℕ), I a < nn + 1 ∧ tt (I a) ≤ ‖y - PP a‖ ∧ (I a < nn → ‖y - PP a‖ ≤ tt (I a + 1))
  obtain ⟨a,ha,m⟩:=exists_min_image (range 7) I ⟨0,by simp⟩
  --> a : ℕ;  ha : a ∈ range 7;  m : ∀ x' ∈ range 7, I a ≤ I x'
  rw [mem_range] at ha
  --> ha : a < 7
  obtain ⟨w,e⟩:=W a ha _ (b a).1
  --> w : 0 < ws (wi a (I a))
  --> e : ee ≤ ∑ b ∈ range 7, mm a b (I a) - 1 / √(2 * Real.pi * ws (wi a (I a))) - (∑ b ∈ range 7, ∑ c ∈ range 7, if b = c then 0 else hh a b (I a) * hh a c (I a)) / 2
  refine ⟨_,w,?_⟩
  --> ⊢ ee ≤ … + (∑ a_1 ∈ range 7, ∑ k ∈ range 8, qq a_1 k * softCoulomb (1 / √(ws (wi a (I a)) + vv k)) ‖y - PP a_1‖ - 1 / √(2 * Real.pi * ws (wi a (I a))))
  have K (c)(h:c∈range 7):mm a c (I a)≤ VV (wi a (I a)) c (I c) ∧ GG c (I c)≤ hh a c (I a) := by
    have t1:=dist_triangle y (PP a) (PP c)
    --> t1 : dist y (PP c) ≤ dist y (PP a) + dist (PP a) (PP c)
    have t2:=dist_triangle_left (PP a) (PP c) y
    --> t2 : dist (PP a) (PP c) ≤ dist y (PP a) + dist y (PP c)
    simp only [dist_eq_norm,←dde] at t1 t2
    --> t1 : ‖y - PP c‖ ≤ ‖y - PP a‖ + dd a c;  t2 : dd a c ≤ ‖y - PP a‖ + ‖y - PP c‖
    rcases C a ha c (mem_range.1 h) _ (b a).1 _ (b c).1 with k|⟨rfl,k⟩|⟨i,k|⟨j,k⟩⟩|k
    --> k : I c < I a
    · have:=m c h;/-> this : I a ≤ I c -/ omega
    --> h : a ∈ range 7;  t1 : ‖y - PP a‖ ≤ ‖y - PP a‖ + dd a a;  t2 : dd a a ≤ ‖y - PP a‖ + ‖y - PP a‖
    --> k : I a < I a  ⊢ mm a a (I a) ≤ VV (wi a (I a)) a (I a) ∧ GG a (I a) ≤ hh a a (I a)
    · omega
    --> i : I a < nn;  k : tt (I a + 1) + dd a c + 1e-10 < tt (I c)
    · exfalso;/-> ⊢ False -/ linarith [(b a).2.2 i,(b c).2.1]
    --> i : I a < nn;  j : I c < nn;  k : tt (I a + 1) + tt (I c + 1) < dd a c
    · exfalso;linarith [(b a).2.2 i,(b c).2.2 j]
    --> k : mm a c (I a) ≤ VV (wi a (I a)) c (I c) ∧ GG c (I c) ≤ hh a c (I a)
    · exact k
  have E (c)(h:c∈range 7):=encl H (mem_range.1 h) (hy c) (b c)
  --> E : ∀ c ∈ range 7, |gg c ‖y - PP c‖| ≤ GG c (I c) ∧ LL c (I c) ≤ gd c ‖y - PP c‖ / 2 + (gg c ‖y - PP c‖ - nZ c) / ‖y - PP c‖ - gg c ‖y - PP c‖ ^ 2 / 2
  have G (c h):=(E c h).1.trans (K c h).2
  --> G : ∀ c ∈ range 7, |gg c ‖y - PP c‖| ≤ hh a c (I a)
  have S (c)(h:c∈range 7):mm a c (I a)-(∑ d∈range 7,if c=d then 0 else hh a c (I a)*hh a d (I a))/2≤(gd c ‖y-PP c‖/2+gg c ‖y-PP c‖/‖y-PP c‖)-|gg c ‖y-PP c‖| *(∑ d∈range 7,|gg d ‖y-PP d‖|)/2-nZ c/‖y-PP c‖+∑ k∈range 8,qq c k*softCoulomb (1/√(ws (wi a (I a))+vv k)) ‖y-PP c‖ := by
    have A:VV (wi a (I a)) c (I c)≤ LL c (I c)+∑ k∈range 8,qq c k*softCoulomb (1/√(ws (wi a (I a))+vv k)) ‖y-PP c‖ := by
      have q (k)(j:k∈range 8):=(q k (mem_range.1 j)).2 c (mem_range.1 h)
      --> q : ∀ k ∈ range 8, 0 ≤ qq c k
      simp only [VV,sofe,add_le_add_iff_left];split_ifs with j
      --> j : I c < nn
      --> ⊢ ∑ x ∈ range 8, qq c x * softCoulomb (1 / √(ws (wi a (I a)) + vv x)) (tt (I c + 1)) ≤ …
      · exact sum_le_sum fun k h=>mul_le_mul_of_nonneg_left (santi (by positivity) (hy c).le ((b c).2.2 j)) (q k h)
      --> j : ¬I c < nn  ⊢ 0 ≤ ∑ k ∈ range 8, qq c k * softCoulomb (1 / √(ws (wi a (I a)) + vv k)) ‖y - PP c‖
      · exact sum_nonneg fun k h=>mul_nonneg (q k h) (by apply softCoulomb_nonneg;/-> k : ℕ;  h : k ∈ range 8  ⊢ 0 ≤ 1 / √(ws (wi a (I a)) + vv k) -/ positivity)
    have B:∑ d∈range 7,|gg c ‖y-PP c‖| *|gg d ‖y-PP d‖|≤∑ d∈range 7,((if c=d then gg c ‖y-PP c‖^2 else 0)+if c=d then 0 else hh a c (I a)*hh a d (I a)) := by
      refine sum_le_sum fun d j=>?_
      --> d : ℕ;  j : d ∈ range 7
      --> ⊢ |gg c ‖y - PP c‖| * |gg d ‖y - PP d‖| ≤ (if c = d then gg c ‖y - PP c‖ ^ 2 else 0) + if c = d then 0 else hh a c (I a) * hh a d (I a)
      split_ifs with k
      --> k : c = d  ⊢ |gg c ‖y - PP c‖| * |gg d ‖y - PP d‖| ≤ gg c ‖y - PP c‖ ^ 2 + 0
      · simp [k,sq]
      --> k : ¬c = d  ⊢ |gg c ‖y - PP c‖| * |gg d ‖y - PP d‖| ≤ 0 + hh a c (I a) * hh a d (I a)
      · rw [zero_add];/-> ⊢ |gg c ‖y - PP c‖| * |gg d ‖y - PP d‖| ≤ hh a c (I a) * hh a d (I a) -/ exact mul_le_mul (G c h) (G d j) (abs_nonneg _) ((abs_nonneg _).trans (G c h))
    rw [←mul_sum,sum_add_distrib,sum_ite_eq,if_pos h] at B
    --> B : |gg c ‖y - PP c‖| * ∑ i ∈ range 7, |gg i ‖y - PP i‖| ≤ gg c ‖y - PP c‖ ^ 2 + ∑ x ∈ range 7, if c = x then 0 else hh a c (I a) * hh a x (I a)
    have:=(E c h).2
    --> this : LL c (I c) ≤ gd c ‖y - PP c‖ / 2 + (gg c ‖y - PP c‖ - nZ c) / ‖y - PP c‖ - gg c ‖y - PP c‖ ^ 2 / 2
    rw [sub_div] at this
    --> this : LL c (I c) ≤ gd c ‖y - PP c‖ / 2 + (gg c ‖y - PP c‖ / ‖y - PP c‖ - nZ c / ‖y - PP c‖) - gg c ‖y - PP c‖ ^ 2 / 2
    linarith [(K c h).1]
  have S:=sum_le_sum S
  --> S : ∑ i ∈ range 7, (mm a i (I a) - (∑ d ∈ range 7, if i = d then 0 else hh a i (I a) * hh a d (I a)) / 2) ≤ ∑ i ∈ range 7, (gd i ‖y - PP i‖ / 2 + gg i ‖y - PP i‖ / ‖y - PP i‖ - (|gg i ‖y - PP i‖| * ∑ d ∈ range 7, |gg d ‖y - PP d‖|) / 2 - nZ i / ‖y - PP i‖ + ∑ k ∈ range 8, qq i k * softCoulomb (1 / √(ws (wi a (I a)) + vv k)) ‖y - PP i‖)
  simp only [BB,sum_add_distrib,sum_sub_distrib,←sum_div,←sum_mul] at S ⊢
  --> S : ∑ x ∈ range 7, mm a x (I a) - (∑ i ∈ range 7, ∑ d ∈ range 7, …) / 2 ≤ (∑ i ∈ range 7, gd i ‖y - PP i‖) / 2 + ∑ x ∈ range 7, gg x ‖y - PP x‖ / ‖y - PP x‖ - ((∑ d ∈ range 7, |gg d ‖y - PP d‖|) * ∑ d ∈ range 7, |gg d ‖y - PP d‖|) / 2 - ∑ x ∈ range 7, nZ x / ‖y - PP x‖ + ∑ x ∈ range 7, ∑ k ∈ range 8, qq x k * softCoulomb (1 / √(ws (wi a (I a)) + vv k)) ‖y - PP x‖
  --> ⊢ ee ≤ (∑ i ∈ range 7, gd i ‖y - PP i‖) / 2 + ∑ x ∈ range 7, gg x ‖y - PP x‖ / ‖y - PP x‖ - (∑ a ∈ range 7, |gg a ‖y - PP a‖|) ^ 2 / 2 - ∑ a ∈ range 7, nZ a / ‖y - PP a‖ + …
  linarith
@[fun_prop] lemma slmax (c:ℝ)(P:Space):Slow fun y:Space=>max (c-‖y-P‖) 0 := by
  have (x:ℝ):max x 0=(x+|x|)*(1/2):=by grind
  simp only [this];/-> ⊢ Slow fun y => (c - ‖y - P‖ + |c - ‖y - P‖|) * (1 / 2) -/ fun_prop
lemma sl1 (a):Slow fun y=>gg a ‖y-PP a‖ := by unfold gg;/-> ⊢ Slow fun y => ∑ k ∈ range 18, cc a k * max (rr k - ‖y - PP a‖) 0 ^ 2 -/ fun_prop
lemma wg1 (a):Weight fun y=>gg a ‖y-PP a‖/‖y-PP a‖ := by
  simpa only [mul_one_div] using Weight.slow_mul (f:=fun y=>1/‖y-PP a‖) (by fun_prop) (sl1 a)
lemma wg2 (a):Weight fun y=>gd a ‖y-PP a‖ := by unfold gd gt1;/-> ⊢ Weight fun y => ∑ k ∈ range 18, -2 * cc a k * max (rr k - ‖y - PP a‖) 0 -/ fun_prop
lemma wBB:Weight BB := by
  have:=wg1;have:=wg2;have:=sl1
  --> this✝¹ : ∀ (a : ℕ), Weight fun y => gg a ‖y - PP a‖ / ‖y - PP a‖
  --> this✝ : ∀ (a : ℕ), Weight fun y => gd a ‖y - PP a‖;  this : ∀ (a : ℕ), Slow fun y => gg a ‖y - PP a‖
  unfold BB;/-> ⊢ Weight fun y => ∑ a ∈ range 7, (gd a ‖y - PP a‖ / 2 + gg a ‖y - PP a‖ / ‖y - PP a‖) - (∑ a ∈ range 7, |gg a ‖y - PP a‖|) ^ 2 / 2 -/ fun_prop
lemma oneB (u:Space→ℝ)(hu:Test u):0≤ form₁ (fun y=> -BB y) u u := by
  have w:=wBB
  --> w : Weight BB
  have B:=barta (w:=fun _ _=>1) (V:=fun y=>2*BB y) hu (fun k=>WeakDeriv.sum (range 7) fun a _=>WeakDeriv.radial (PP a) Set.countable_empty (fun r _=>(gder a r).continuousAt.continuousWithinAt) (fun r _ _=>gder a r) (wg1 a) (wg2 a) k) (fun _=>by fun_prop) (by fun_prop) (by
    --> ⊢ ∀ᵐ (x : Space), (∀ (k : Fin 3), 0 ≤ 1 ∧ (1 = 0 → ∑ a ∈ range 7, gg a ‖x - PP a‖ / ‖x - PP a‖ * (x - PP a).ofLp k = 0)) ∧ 2 * BB x ≤ ∑ k, (∑ a ∈ range 7, (gg a ‖x - PP a‖ / ‖x - PP a‖ + (gd a ‖x - PP a‖ - gg a ‖x - PP a‖ / ‖x - PP a‖) * ((x - PP a).ofLp k / ‖x - PP a‖) ^ 2) - (∑ a ∈ range 7, gg a ‖x - PP a‖ / ‖x - PP a‖ * (x - PP a).ofLp k) ^ 2 / 1)
    filter_upwards [ae_all_iff.2 fun a=>Measure.ae_ne volume (PP a)] with y hy
    --> y : Space;  hy : ∀ (i : ℕ), y ≠ PP i
    --> ⊢ (∀ (k : Fin 3), 0 ≤ 1 ∧ (1 = 0 → ∑ a ∈ range 7, gg a ‖y - PP a‖ / ‖y - PP a‖ * (y - PP a).ofLp k = 0)) ∧ 2 * BB y ≤ ∑ k, (∑ a ∈ range 7, (gg a ‖y - PP a‖ / ‖y - PP a‖ + (gd a ‖y - PP a‖ - gg a ‖y - PP a‖ / ‖y - PP a‖) * ((y - PP a).ofLp k / ‖y - PP a‖) ^ 2) - (∑ a ∈ range 7, gg a ‖y - PP a‖ / ‖y - PP a‖ * (y - PP a).ofLp k) ^ 2 / 1)
    have n (a):‖y-PP a‖≠0:=by simpa [sub_eq_zero] using hy a
    refine ⟨by simp,?_⟩
    --> ⊢ 2 * BB y ≤ ∑ k, (∑ a ∈ range 7, (gg a ‖y - PP a‖ / ‖y - PP a‖ + (gd a ‖y - PP a‖ - gg a ‖y - PP a‖ / ‖y - PP a‖) * ((y - PP a).ofLp k / ‖y - PP a‖) ^ 2) - (∑ a ∈ range 7, gg a ‖y - PP a‖ / ‖y - PP a‖ * (y - PP a).ofLp k) ^ 2 / 1)
    have A:‖∑ a∈range 7,FF a y‖≤∑ a∈range 7,|gg a ‖y-PP a‖| := norm_sum_le_of_le _ fun a _=>by simp [FF,norm_smul,n a]
    have A:=pow_le_pow_left₀ (norm_nonneg _) A 2
    --> A : ‖∑ a ∈ range 7, FF a y‖ ^ 2 ≤ (∑ a ∈ range 7, |gg a ‖y - PP a‖|) ^ 2
    simp only [EuclideanSpace.real_norm_sq_eq,WithLp.ofLp_sum,Finset.sum_apply,FF,PiLp.smul_apply,smul_eq_mul] at A
    --> A : ∑ x, (∑ c ∈ range 7, gg c ‖y - PP c‖ / ‖y - PP c‖ * (y - PP c).ofLp x) ^ 2 ≤ …
    rw [sum_sub_distrib,sum_comm,sum_congr rfl (g:=fun a=>2*(gd a ‖y-PP a‖/2+gg a ‖y-PP a‖/‖y-PP a‖)),←mul_sum]
    --> ⊢ 2 * BB y ≤ 2 * ∑ i ∈ range 7, (gd i ‖y - PP i‖ / 2 + gg i ‖y - PP i‖ / ‖y - PP i‖) - ∑ x, (∑ a ∈ range 7, gg a ‖y - PP a‖ / ‖y - PP a‖ * (y - PP a).ofLp x) ^ 2 / 1
    · simp only [BB,div_one];/-> ⊢ 2 * (∑ a ∈ range 7, (gd a ‖y - PP a‖ / 2 + gg a ‖y - PP a‖ / ‖y - PP a‖) - (∑ a ∈ range 7, |gg a ‖y - PP a‖|) ^ 2 / 2) ≤ … - ∑ x, … -/ linarith
    --> ⊢ ∀ x ∈ range 7, ∑ x_1, (gg x ‖y - PP x‖ / ‖y - PP x‖ + (gd x ‖y - PP x‖ - gg x ‖y - PP x‖ / ‖y - PP x‖) * ((y - PP x).ofLp x_1 / ‖y - PP x‖) ^ 2) = 2 * (gd x ‖y - PP x‖ / 2 + gg x ‖y - PP x‖ / ‖y - PP x‖)
    · intro a _
      --> a : ℕ;  a✝ : a ∈ range 7
      --> ⊢ ∑ x, (gg a ‖y - PP a‖ / ‖y - PP a‖ + (gd a ‖y - PP a‖ - gg a ‖y - PP a‖ / ‖y - PP a‖) * ((y - PP a).ofLp x / ‖y - PP a‖) ^ 2) = 2 * (gd a ‖y - PP a‖ / 2 + gg a ‖y - PP a‖ / ‖y - PP a‖)
      simp only [sum_add_distrib,←mul_sum,div_pow,←sum_div,←EuclideanSpace.real_norm_sq_eq]
      --> ⊢ (∑ i, gg a ‖y - PP a‖) / ‖y - PP a‖ + … * (‖y - PP a‖ ^ 2 / ‖y - PP a‖ ^ 2) = …
      simp [n a];/-> ⊢ 3 * gg a ‖y - PP a‖ / ‖y - PP a‖ + … = … -/ ring)
  --> B : ∫ (x : Space), 2 * BB x * u x ^ 2 ≤ ∫ (x : Space), ∑ k, 1 * pd (unit k) u x ^ 2
  rw [form₁_self (by fun_prop) (by fun_prop)]
  --> ⊢ 0 ≤ (∫ (x : Space), gradSq u x) / 2 + ∫ (x : Space), -BB x * u x ^ 2
  simp only [mul_assoc,integral_const_mul,one_mul,neg_mul,integral_neg,gradSq] at B ⊢
  --> B : 2 * ∫ (a : Space), BB a * u a ^ 2 ≤ ∫ (x : Space), ∑ x_1, pd (unit x_1) u x ^ 2
  --> ⊢ 0 ≤ (∫ (x : Space), ∑ k, pd (unit k) u x ^ 2) / 2 + -∫ (a : Space), BB a * u a ^ 2
  linarith
lemma lowerB (H:Lo.Facts):Claim (-91.5463) := by
  have R:=regular_molecule 16 8 nuclei
  --> R : Regular (molecule 16 8 nuclei)
  refine R.le_groundEnergy_iff.2 fun ψ hψ _=>?_
  --> ψ : (Fin 16 → Space) → ℝ;  hψ : Test ψ;  x✝ : (molecule 16 8 nuclei).Allowed ψ
  --> ⊢ -91.5463 * ∫ (x : Fin 16 → Space), ψ x ^ 2 ≤ (molecule 16 8 nuclei).energy ψ
  have w:=wBB
  --> w : Weight BB
  have A:∀ᵐ x:Config 16,∀i a,x i≠PP a := ae_all_iff.2 fun i=>ae_all_iff.2 fun a=>
    (ae_line_misses (ContinuousLinearMap.proj i:Config 16→L[ℝ]Space) (fun y=>⟨fun _=>y,rfl⟩) (PP a) 0).mono fun x h=>by simpa using h 0
  have B:∀ᵐ x:Config 16,∀i j,j< i→x i-x j≠0 := ae_all_iff.2 fun i=>ae_all_iff.2 fun j=>ae_all_iff.2 fun k=>
    (ae_line_misses ((ContinuousLinearMap.proj i:Config 16→L[ℝ]Space)-ContinuousLinearMap.proj j) (fun y=>⟨Pi.single i y,by simp [k.ne]⟩) 0 0).mono fun x h=>by simpa using h 0
  have P:∀ᵐ x:Config 16,(-91.5463)*ψ x^2≤∑ i,BB (x i)*ψ x^2+(molecule 16 8 nuclei).potential x*ψ x^2 := by
    filter_upwards [A,B] with x A B
    --> x : Config 16;  A : ∀ (i : Fin 16) (a : ℕ), x i ≠ PP a;  B : ∀ (i j : Fin 16), j < i → x i - x j ≠ 0
    rw [←sum_mul,←add_mul]
    --> ⊢ -91.5463 * ψ x ^ 2 ≤ (∑ i, BB (x i) + (molecule 16 8 nuclei).potential x) * ψ x ^ 2
    refine mul_le_mul_of_nonneg_right ?_ (sq_nonneg _)
    --> ⊢ -91.5463 ≤ ∑ i, BB (x i) + (molecule 16 8 nuclei).potential x
    choose w p e using fun i=>pointB H (x i) fun a=>norm_pos_iff.2 (sub_ne_zero.2 (A i a))
    --> w : Fin 16 → ℝ;  p : ∀ (i : Fin 16), w i > 0
    --> e : ∀ (i : Fin 16), ee ≤ BB (x i) - ∑ a ∈ range 7, nZ a / ‖x i - PP a‖ + (∑ a ∈ range 7, ∑ k ∈ range 8, qq a k * softCoulomb (1 / √(w i + vv k)) ‖x i - PP a‖ - 1 / √(2 * Real.pi * w i))
    obtain ⟨-,-,q,-,-,f⟩:=H
    --> q : ∀ k < 8, 0 < vv k ∧ ∀ a < 7, 0 ≤ qq a k;  f : -91.5463 ≤ 16 * ee - JJ / 2 + enuc ∧ True
    have O:=(onsager_clouds x p (range 7×ˢrange 8) (fun a=>qq a.1 a.2) (fun a=>PP a.1) (v:=fun a=>vv a.2) fun a h=>(q _ (mem_range.1 (mem_product.1 h).2)).1).trans (sum_le_sum fun i _=>sum_le_sum fun j h=>softCoulomb_le _ (norm_pos_iff.2 (B i j (mem_Iio.1 h))))
    --> O : ∑ i, (∑ a ∈ range 7 ×ˢ range 8, qq a.1 a.2 * softCoulomb (1 / √(w i + vv a.2)) ‖x i - PP a.1‖ - 1 / √(2 * Real.pi * w i)) - (∑ a ∈ range 7 ×ˢ range 8, ∑ b ∈ range 7 ×ˢ range 8, qq a.1 a.2 * softCoulomb (1 / √(vv a.2 + vv b.2)) ‖PP a.1 - PP b.1‖ * qq b.1 b.2) / 2 ≤ ∑ i, ∑ i_1 < i, 1 / ‖x i - x i_1‖
    have S:=sum_le_sum (s:=univ) fun i _=>e i
    --> S : ∑ i, ee ≤ ∑ i, (BB (x i) - ∑ a ∈ range 7, nZ a / ‖x i - PP a‖ + (∑ a ∈ range 7, ∑ k ∈ range 8, qq a k * softCoulomb (1 / √(w i + vv k)) ‖x i - PP a‖ - 1 / √(2 * Real.pi * w i)))
    simp only [molecule,enu]
    --> ⊢ -91.5463 ≤ ∑ i, BB (x i) + (coulomb nuclei x + enuc)
    simp only [coulomb,nuc,sum_nucleiOf,JJ,sofe,dde,PP,sum_product,sum_add_distrib,sum_sub_distrib,sum_const,card_univ,Fintype.card_fin,nsmul_eq_mul,Nat.cast_ofNat] at O S f ⊢
    --> O : ∑ x_1, ∑ x_2 ∈ range 7, ∑ x_3 ∈ range 8, qq x_2 x_3 * softCoulomb (1 / √(w x_1 + vv x_3)) ‖x x_1 - !₂[nX x_2 0, nX x_2 1, nX x_2 2]‖ - ∑ x, 1 / √(2 * Real.pi * w x) - (∑ x ∈ range 7, ∑ x_1 ∈ range 8, ∑ x_2 ∈ range 7, ∑ x_3 ∈ range 8, qq x x_1 * softCoulomb (1 / √(vv x_1 + vv x_3)) ‖!₂[nX x 0, nX x 1, nX x 2] - !₂[nX x_2 0, nX x_2 1, nX x_2 2]‖ * qq x_2 x_3) / 2 ≤ ∑ i, ∑ i_1 < i, 1 / ‖x i - x i_1‖
    --> S : 16 * ee ≤ ∑ x_1, BB (x x_1) - ∑ x_1, ∑ a ∈ range 7, nZ a / ‖x x_1 - !₂[nX a 0, nX a 1, nX a 2]‖ + (∑ x_1, ∑ a ∈ range 7, ∑ k ∈ range 8, qq a k * softCoulomb (1 / √(w x_1 + vv k)) ‖x x_1 - !₂[nX a 0, nX a 1, nX a 2]‖ - ∑ x, 1 / √(2 * Real.pi * w x))
    --> f : -91.5463 ≤ 16 * ee - (∑ x ∈ range 7, ∑ x_1 ∈ range 8, ∑ x_2 ∈ range 7, ∑ x_3 ∈ range 8, qq x x_1 * softCoulomb (1 / √(vv x_1 + vv x_3)) ‖!₂[nX x 0, nX x 1, nX x 2] - !₂[nX x_2 0, nX x_2 1, nX x_2 2]‖ * qq x_2 x_3) / 2 + enuc ∧ True
    --> ⊢ -91.5463 ≤ ∑ i, BB (x i) + (∑ x_1, ∑ j < x_1, 1 / ‖x x_1 - x j‖ - ∑ x_1, ∑ x_2 ∈ range 7, nZ x_2 / ‖x x_1 - !₂[nX x_2 0, nX x_2 1, nX x_2 2]‖ + enuc)
    linarith
  have I (i:Fin 16):Integrable fun x:Config 16=>BB (x i)*ψ x^2:=by fun_prop
  have J:Integrable fun x=>(molecule 16 8 nuclei).potential x*ψ x^2:=by have:=R.weight;/-> this : Weight (molecule 16 8 nuclei).potential -/ fun_prop
  have K:=integrable_finset_sum univ fun i _=>I i
  --> K : Integrable (fun a => ∑ i, BB (a i) * ψ a ^ 2) volume
  have P:=integral_mono_ae (by fun_prop) (by exact K.add J) P
  --> P : ∫ (x : Config 16), -91.5463 * ψ x ^ 2 ≤ ∫ (x : Config 16), …
  rw [integral_const_mul,integral_add K J,integral_finset_sum _ fun i _=>I i] at P
  --> P : -91.5463 * ∫ (a : Config 16), ψ a ^ 2 ≤ (∑ i, ∫ (a : Config 16), BB (a i) * ψ a ^ 2) + ∫ (a : Config 16), (molecule 16 8 nuclei).potential a * ψ a ^ 2
  rw [energy_eq R.weight (by fun_prop)]
  --> ⊢ … ≤ ∑ i, (∫ (x : Config 16), gradSqOf i ψ x) / (2 * (molecule 16 8 nuclei).mass i) + ∫ (x : Fin 16 → Space), (molecule 16 8 nuclei).potential x * ψ x ^ 2
  refine P.trans (add_le_add (sum_le_sum fun i _=>?_) le_rfl)
  --> i : Fin 16;  x✝ : i ∈ univ  ⊢ ∫ (a : Config 16), BB (a i) * ψ a ^ 2 ≤ …
  have:=lift₁ (t:=(∅:Finset ℕ)) (M:=0) (f:=0) (e:=0) (v:=fun y=> -BB y) hψ i (by fun_prop) (by simp) (by simpa using oneB)
  --> this : 0 * ∫ (x : Config 16), ψ x ^ 2 ≤ ((∫ (x : Config 16), gradSqOf i ψ x) / 2 + ∫ (x : Config 16), -BB (x i) * ψ x ^ 2) + ∑ a ∈ ∅, ∑ b ∈ ∅, 0 a b * rdm₁ ψ i (0 a) (0 b)
  simpa [molecule,integral_neg] using this
end

-- Module Up
def Up.Facts : Prop :=
  (∀ «p» : ℕ, «p» < (65 : ℕ) → ((0 : ℝ) < (Numerics.«ba» «p»))) ∧
  (∀ «i» : ℕ, «i» < (8 : ℕ) → ((0 : ℝ) < (Numerics.«WW» «i» «i»))) ∧
  (((Numerics.«enuc» + (∑ «p» ∈ Finset.range (65 : ℕ), (∑ «q» ∈ Finset.range (65 : ℕ), (((Numerics.«DD» «p» «q») + (Numerics.«DD» «p» «q»)) * (Numerics.«h1e» «p» «q»))))) + ((∑ «p» ∈ Finset.range (65 : ℕ), (∑ «q» ∈ Finset.range (65 : ℕ), (∑ «r» ∈ Finset.range (65 : ℕ), (∑ «s» ∈ Finset.range (65 : ℕ), ((((((Numerics.«DD» «p» «q») + (Numerics.«DD» «p» «q»)) * ((Numerics.«DD» «r» «s») + (Numerics.«DD» «r» «s»))) - ((Numerics.«DD» «p» «s») * (Numerics.«DD» «q» «r»))) - ((Numerics.«DD» «p» «s») * (Numerics.«DD» «q» «r»))) * (Numerics.«h2e» «p» «q» «r» «s»)))))) / (2 : ℝ))) < (-(48.9954 : ℝ))) ∧
  True
section
open QM Numerics Finset
noncomputable def bs (p:ℕ):Space→ℝ := gto (ba p) !₂[bx p 0,bx p 1,bx p 2] 0
lemma e1e {p q}(a:0<ba p)(b:0<ba q):form₁ (fun y=> -(nuclei.map fun n=>n.1/‖y-n.2‖).sum) (bs p) (bs q)=h1e p q := by
  have h:=add_pos a b
  --> h : 0 < ba p + ba q
  have A (c):∫ y,nZ c/‖y-PP c‖*(bs p y*bs q y)=nZ c*att p q c := by
    simp only [div_eq_mul_one_div (nZ c),mul_assoc,integral_const_mul,bs]
    --> ⊢ nZ c * ∫ (a : Space), 1 / ‖a - PP c‖ * (gto (ba p) !₂[bx p 0, bx p 1, bx p 2] 0 a * gto (ba q) !₂[bx q 0, bx q 1, bx q 2] 0 a) = nZ c * att p q c
    rw [gto_coulomb h]
    --> ⊢ nZ c * (2 * Real.pi / (ba p + ba q) * hermiteSum (ba p) !₂[bx p 0, bx p 1, bx p 2] 0 (ba q) !₂[bx q 0, bx q 1, bx q 2] 0 fun t => hermiteCoulomb 0 (ba p + ba q) t (productCentre (ba p) !₂[bx p 0, bx p 1, bx p 2] (ba q) !₂[bx q 0, bx q 1, bx q 2] - PP c)) = nZ c * att p q c
    simp [hermiteSum,hermiteCoulomb_zero,att,pr,pc,productCentre,PP,sum_range_succ]
  simp only [nuc,sum_nucleiOf]
  --> ⊢ form₁ (fun y => -∑ x ∈ range 7, nZ x / ‖y - !₂[nX x 0, nX x 1, nX x 2]‖) (bs p) (bs q) = h1e p q
  change form₁ (fun y=> -∑ c∈range 7,nZ c/‖y-PP c‖) _ _=_
  --> ⊢ form₁ (fun y => -∑ c ∈ range 7, nZ c / ‖y - PP c‖) (bs p) (bs q) = h1e p q
  rw [form₁_eq]
  --> ⊢ ∑ k, (∫ (x : Space), pd (unit k) (bs p) x * pd (unit k) (bs q) x) / 2 + ∫ (x : Space), (-∑ c ∈ range 7, nZ c / ‖x - PP c‖) * (bs p x * bs q x) = h1e p q
  · simp only [neg_mul,integral_neg,sum_mul]
    --> ⊢ … + -∫ (a : Space), ∑ i ∈ range 7, nZ i / ‖a - PP i‖ * (bs p a * bs q a) = h1e p q
    rw [integral_finset_sum (range 7) fun c _=>by unfold bs;/-> c : ℕ;  x✝ : c ∈ range 7  ⊢ Integrable (fun a => nZ c / ‖a - PP c‖ * (gto (ba p) !₂[bx p 0, bx p 1, bx p 2] 0 a * gto (ba q) !₂[bx q 0, bx q 1, bx q 2] 0 a)) volume -/ fun_prop (disch:=assumption)]
    --> ⊢ … + -∑ i ∈ range 7, ∫ (a : Space), … = h1e p q
    simp only [A]
    --> ⊢ … + -∑ x ∈ range 7, nZ x * att p q x = h1e p q
    simp [bs,gto_slopes h,Fin.sum_univ_three,Fin.prod_univ_three,h1e,sl,ov]
    ring
  --> ⊢ Weight fun y => -∑ c ∈ range 7, nZ c / ‖y - PP c‖
  all_goals (try unfold bs);fun_prop (disch:=assumption)
lemma upperB (H:Up.Facts):¬Claim (-48.9954) := by
  obtain ⟨a,w,e⟩:=H
  --> a : ∀ p < 65, 0 < ba p;  w : ∀ i < 8, 0 < WW i i
  --> e : enuc + ∑ p ∈ range 65, ∑ q ∈ range 65, (DD p q + DD p q) * h1e p q + (∑ p ∈ range 65, ∑ q ∈ range 65, ∑ r ∈ range 65, ∑ s ∈ range 65, ((DD p q + DD p q) * (DD r s + DD r s) - DD p s * DD q r - DD p s * DD q r) * h2e p q r s) / 2 < -48.9954 ∧ True
  have T (p)(h:p<65):Trial (bs p):=by have:=a p h;unfold bs;/-> this : 0 < ba p  ⊢ Trial (gto (ba p) !₂[bx p 0, bx p 1, bx p 2] 0) -/ fun_prop (disch:=assumption)
  have O:Orbitals 8 (combine 65 bs UU):=orbitals_of_gramSchmidt T SS cf WW (fun p h q k=>by simp [bs,gto_overlap (add_pos (a p h) (a q k)),Fin.prod_univ_three,SS,ov]) (fun j _ i _=>by rw [WW];try simp only [←sum_attach (range i)]) (fun i p=>by rw [UU];try simp only [←sum_attach (range i)]) w
  obtain ⟨t,p,n⟩:=occupy_spec (N:=16) O O rfl
  --> t : Trial (occupy 16 8 (combine 65 bs UU) (combine 65 bs UU))
  --> p : Pauli 8 (occupy 16 8 (combine 65 bs UU) (combine 65 bs UU))
  --> n : ∫ (x : Config 16), occupy 16 8 (combine 65 bs UU) (combine 65 bs UU) x ^ 2 = 1
  refine not_le.2 ((regular_molecule 16 8 nuclei).groundEnergy_lt ((smoothable_pauli 8).admits t p) ?_)
  --> ⊢ (molecule 16 8 nuclei).energy (occupy 16 8 (combine 65 bs UU) (combine 65 bs UU)) < -48.9954 * ∫ (x : Config 16), occupy 16 8 (combine 65 bs UU) (combine 65 bs UU) x ^ 2
  rw [n,mul_one,←form_self,(elements_molecule 16 8 nuclei).density (P:=DD) (Q:=DD) T O O rfl (fun _ _=>rfl) (fun _ _=>rfl),enu]
  --> ⊢ enuc + ∑ p ∈ range 65, ∑ q ∈ range 65, (DD p q + DD p q) * form₁ (fun y => -(List.map (fun n => n.1 / ‖y - n.2‖) nuclei).sum) (bs p) (bs q) + (∑ p ∈ range 65, ∑ q ∈ range 65, ∑ r ∈ range 65, ∑ s ∈ range 65, ((DD p q + DD p q) * (DD r s + DD r s) - DD p s * DD q r - DD p s * DD q r) * ∫ (y : Space) (z : Space), (bs p * bs q) y * (bs r * bs s) z / ‖y - z‖) / 2 < -48.9954
  have a (p)(h:p∈range 65):=a p (mem_range.1 h)
  --> a : ∀ p ∈ range 65, 0 < ba p
  refine lt_of_eq_of_lt (congrArg₂ (fun x y:ℝ=>enuc+x+y/2) ?_ ?_) e.1
  --> ⊢ … = ∑ p ∈ range 65, ∑ q ∈ range 65, (DD p q + DD p q) * h1e p q
  · exact sum_congr rfl fun p h=>sum_congr rfl fun q k=>by rw [e1e (a p h) (a q k)]
  --> ⊢ ∑ p ∈ range 65, … = ∑ p ∈ range 65, ∑ q ∈ range 65, ∑ r ∈ range 65, ∑ s ∈ range 65, ((DD p q + DD p q) * (DD r s + DD r s) - DD p s * DD q r - DD p s * DD q r) * h2e p q r s
  · refine sum_congr rfl fun p h=>sum_congr rfl fun q k=>sum_congr rfl fun r i=>sum_congr rfl fun s j=>congrArg _ ?_
    --> p : ℕ;  h : p ∈ range 65;  q : ℕ;  k : q ∈ range 65;  r : ℕ;  i : r ∈ range 65;  s : ℕ
    --> j : s ∈ range 65
    --> ⊢ ∫ (y : Space) (z : Space), (bs p * bs q) y * (bs r * bs s) z / ‖y - z‖ = h2e p q r s
    simp only [Pi.mul_apply,bs]
    --> ⊢ ∫ (y : Space) (z : Space), gto (ba p) !₂[bx p 0, bx p 1, bx p 2] 0 y * gto (ba q) !₂[bx q 0, bx q 1, bx q 2] 0 y * (gto (ba r) !₂[bx r 0, bx r 1, bx r 2] 0 z * gto (ba s) !₂[bx s 0, bx s 1, bx s 2] 0 z) / ‖y - z‖ = h2e p q r s
    rw [gto_repulsion (add_pos (a p h) (a q k)) (add_pos (a r i) (a s j))]
    simp [hermiteSum,hermiteCoulomb_zero,h2e,pr,pc,productCentre,sum_range_succ]
end

-- Module Main
theorem Facts.Lo (h : _root_.Facts) : Lo.Facts :=
  ⟨h.1, h.2.1, h.2.2.1, h.2.2.2.1, h.2.2.2.2.1, h.2.2.2.2.2.1, trivial⟩
theorem Facts.Up (h : _root_.Facts) : Up.Facts :=
  ⟨h.2.2.2.2.2.2.1, h.2.2.2.2.2.2.2.1, h.2.2.2.2.2.2.2.2.1, trivial⟩
section
theorem main : Facts → Claim (-91.5463) ∧ ¬Claim (-48.9954) := fun h => ⟨lowerB h.Lo,upperB h.Up⟩
end
```
